# BSi¹⁶⁺: spin contact: bounds proved in Lean

## Problem

I want rigorous lower and upper bounds on the Fermi contact spin density in the lowest state of BSi¹⁶⁺ with its nuclei 0.9 bohr apart, among the states with 2 of the 3 spins up. That is the density of spin-up electrons less that of spin-down electrons at the boron nucleus at (0, 0, 0.663), in bohr⁻³. The Hamiltonian is the nonrelativistic Coulomb one, with fixed point nuclei, whose positions the Lean file below gives in bohr. If the lowest level is degenerate, I want the least value over its real wave functions.

## Result

The exact value is between -17900 and 29150.1.

## The claim in Lean 4

```lean
import Mathlib

open MeasureTheory

abbrev Space := EuclideanSpace ℝ (Fin 3)

/-- `N` quantum particles: their masses, their potential energy, and a condition on their wave function. -/
structure Particles (N : ℕ) where
  mass : Fin N → ℝ
  potential : (Fin N → Space) → ℝ
  Allowed : ((Fin N → Space) → ℝ) → Prop

def Particles.IsState {N : ℕ} (S : Particles N) (ψ : (Fin N → Space) → ℝ) : Prop :=
  ContDiff ℝ (⊤ : ℕ∞) ψ ∧ HasCompactSupport ψ ∧ S.Allowed ψ ∧ ∫ x, ψ x ^ 2 = 1

noncomputable def kinetic {N : ℕ} (mass : Fin N → ℝ) (ψ : (Fin N → Space) → ℝ)
    (x : Fin N → Space) : ℝ :=
  ∑ i, ∑ k, fderiv ℝ ψ x (Pi.single i (EuclideanSpace.single k 1)) ^ 2 / (2 * mass i)

noncomputable def Particles.energy {N : ℕ} (S : Particles N) (ψ : (Fin N → Space) → ℝ) : ℝ :=
  ∫ x, (kinetic S.mass ψ x + S.potential x * ψ x ^ 2)

noncomputable def Particles.groundEnergy {N : ℕ} (S : Particles N) : ℝ :=
  sInf (S.energy '' {ψ | S.IsState ψ})

/-- The Pauli principle for electrons, of which the first `up` have spin up and the rest spin down. -/
def Pauli {N : ℕ} (up : ℕ) (ψ : (Fin N → Space) → ℝ) : Prop :=
  ∀ i j : Fin N, i ≠ j → (i.val < up ↔ j.val < up) → ∀ x, ψ (x ∘ Equiv.swap i j) = -ψ x

/-- The Coulomb energy of electrons at `x`, among nuclei given as (charge, position). -/
noncomputable def coulomb {N : ℕ} (nuclei : List (ℝ × Space)) (x : Fin N → Space) : ℝ :=
  ∑ i, ((∑ j ∈ Finset.Iio i, 1 / ‖x i - x j‖) - (nuclei.map fun n => n.1 / ‖x i - n.2‖).sum)

/-- The Coulomb repulsion of the nuclei, with each pair counted once. -/
noncomputable def nuclearRepulsion : List (ℝ × Space) → ℝ
  | [] => 0
  | n :: rest => (rest.map fun m => n.1 * m.1 / ‖n.2 - m.2‖).sum + nuclearRepulsion rest

/-- `N` electrons, `up` of them with spin up, among fixed nuclei. -/
noncomputable def molecule (N up : ℕ) (nuclei : List (ℝ × Space)) : Particles N where
  mass _ := 1
  potential x := coulomb nuclei x + nuclearRepulsion nuclei
  Allowed := Pauli up

/-- The same particles, with a further condition on their wave function. -/
def Particles.restrict {N : ℕ} (S : Particles N) (P : ((Fin N → Space) → ℝ) → Prop) : Particles N :=
  { S with Allowed := fun ψ => S.Allowed ψ ∧ P ψ }

/-- The same particles, with `V` added to their potential energy. -/
def Particles.perturb {N : ℕ} (S : Particles N) (V : (Fin N → Space) → ℝ) : Particles N :=
  { S with potential := fun x => S.potential x + V x }

/-- The energy levels, by the min-max principle. They are counted from 0, with multiplicity. -/
noncomputable def Particles.level {N : ℕ} (S : Particles N) (k : ℕ) : ℝ :=
  sInf {E | ∃ ψ : Fin (k + 1) → (Fin N → Space) → ℝ, ∀ c : Fin (k + 1) → ℝ, ∑ a, c a ^ 2 = 1 →
    S.IsState (∑ a, c a • ψ a) ∧ S.energy (∑ a, c a • ψ a) ≤ E}

noncomputable def mean {N : ℕ} (f ψ : (Fin N → Space) → ℝ) : ℝ :=
  ∫ x, f x * ψ x ^ 2

/-- The value of `A` in the ground state, or its least value if there are several: the lower limit of
`A ψ` as the energy of `ψ` tends to the lowest. -/
noncomputable def Particles.groundValue {N : ℕ} (S : Particles N) (A : ((Fin N → Space) → ℝ) → ℝ) : ℝ :=
  sSup {a | ∃ ε > 0, ∀ ψ, S.IsState ψ → S.energy ψ ≤ S.groundEnergy + ε → a ≤ A ψ}

/-- The ground state's mean of a singular function, given as the limit of `f a` as `a` falls to 0. -/
noncomputable def Particles.singularMean {N : ℕ} (S : Particles N)
    (f : ℝ → (Fin N → Space) → ℝ) : ℝ :=
  Filter.liminf (fun a => S.groundValue (mean (f a))) (nhdsWithin 0 (Set.Ioi 0))

/-- As `a` falls to 0, `spike a ‖y‖` tends to Dirac's delta function in three dimensions. -/
noncomputable def spike (a r : ℝ) : ℝ :=
  3 * a ^ 2 / (4 * Real.pi * Real.sqrt (r ^ 2 + a ^ 2) ^ 5)

/-- The sum of `g` over the electrons with spin up, less its sum over those with spin down. -/
noncomputable def spinSum {N : ℕ} (up : ℕ) (g : Space → ℝ) (x : Fin N → Space) : ℝ :=
  ∑ i : Fin N, if i.val < up then g (x i) else -g (x i)

noncomputable def nuclei : List (ℝ × Space) :=
  [(14, !₂[0, 0, -0.237]), (5, !₂[0, 0, 0.663])]

noncomputable def quantity : ℝ :=
  (molecule 3 2 nuclei).singularMean fun a => spinSum 2 fun y => spike a ‖y - !₂[0, 0, 0.663]‖

def Claim (bound : ℝ) : Prop :=
  bound ≤ quantity
```

No numerical facts are assumed, so `Facts` below is just `True`.

## Proof

Comments that start with `-->` or `/->` are Lean's own output: what is new in the first goal and its hypotheses before the next tactic, apart from very long entries. In them, … is a subterm that hasn't changed since that goal or hypothesis was last shown.

```lean
set_option maxHeartbeats 1500000
noncomputable section
open Filter Topology
abbrev X := Fin 3 → Space
def ee (j k : Fin 3) : X := Pi.single j (EuclideanSpace.single k 1)
def D (f : X → ℝ) (j k : Fin 3) (x : X) := fderiv ℝ f x (ee j k)
def H (j k : Fin 3) (f d : X → ℝ) := ∀ x, HasDerivAt (fun t : ℝ => f (x+t•ee j k)) (d x) 0
structure N (f : X → ℝ) : Prop where
 s : ContDiff ℝ (⊤:ℕ∞) f
 c : HasCompactSupport f
variable {f : X → ℝ} {a : ℝ}
lemma N.d (h : N f) (j k) : Continuous (D f j k) :=
 (h.s.continuous_fderiv (by simp)).clm_apply continuous_const
lemma N.h (h : N f) (j k) : H j k f (D f j k) := fun x =>
 (h.s.differentiable (by simp) x).hasFDerivAt.hasLineDerivAt _
lemma N.i (h : N f) {u : X → ℝ} (c : Continuous u)
 (z : ∀ x, f x=0 → (∀ j k, D f j k x=0) → u x=0) : Integrable u :=
 c.integrable_of_hasCompactSupport (HasCompactSupport.intro h.c fun x hx =>
 z x (image_eq_zero_of_notMem_tsupport hx) (by simp [D,fderiv_of_notMem_tsupport ℝ hx]))
macro "ii " h:term : tactic => `(tactic| (have c1 := (N.s $h).continuous; have c2 := N.d $h; exact N.i $h (by fun_prop) (by intro x p q; simp [p,q])))
def J (u : X → ℝ) (r : ℝ) := Integrable u ∧ ∫ x, u x = r
lemma jj (u : X → ℝ) (h : Integrable u) : J u (∫ x,u x) := ⟨h,rfl⟩
lemma J.add {u v r s} (h : J u r) (k : J v s) : J (fun x=>u x+v x) (r+s) :=
 ⟨h.1.add k.1,by rw [integral_add h.1 k.1,h.2,k.2]⟩
lemma J.m {u r} (h : J u r) (c : ℝ) : J (fun x=>c*u x) (c*r) :=
 ⟨h.1.const_mul c,by rw [integral_const_mul,h.2]⟩
lemma js {u : Fin 3 → X → ℝ} {r : Fin 3 → ℝ} (h : ∀ i,J (u i) (r i)) : J (fun x=>∑ i,u i x) (∑ i,r i) := by
 simpa only [Fin.sum_univ_three] using ((h 0).add (h 1)).add (h 2)
lemma J.le {u v r s} (h : J u r) (k : J v s) (l : ∀ x,u x≤ v x) : r≤ s := by
 rw [←h.2,←k.2]; exact integral_mono h.1 k.1 l
lemma ibp (h : N f) {j k u d} (p : H j k u d) (c : Continuous u) (e : Continuous d) :
 J (fun x=>d x*f x^2+u x*(2*f x*D f j k x)) 0 := by
 refine ⟨by ii h,?_⟩
 --> ⊢ ∫ (x : X), (fun x => d x * f x ^ 2 + u x * (2 * f x * D f j k x)) x = 0
 have := integral_bilinear_hasLineDerivAt_right_eq_neg_left_of_integrable (μ:=volume) (B:=ContinuousLinearMap.mul ℝ ℝ) (f:=u) (f':=d) (g:=fun x=>f x^2) (g':=fun x=>2*f x*D f j k x) (v:=ee j k) (by ii h) (by ii h) (by ii h) (fun x _=>p x) (fun x _=>by simpa [HasLineDerivAt] using (h.h j k x).fun_pow 2)
 --> this : ∫ (x : X), ((ContinuousLinearMap.mul ℝ ℝ) (u x)) (2 * f x * D f j k x) = -∫ (x : X), ((ContinuousLinearMap.mul ℝ ℝ) (d x)) (f x ^ 2)
 rw [integral_add (by ii h) (by ii h)]
 --> ⊢ (∫ (a : X), d a * f a ^ 2) + ∫ (a : X), u a * (2 * f a * D f j k a) = 0
 simp only [ContinuousLinearMap.mul_apply'] at this
 --> this : ∫ (x : X), u x * (2 * f x * D f j k x) = -∫ (x : X), d x * f x ^ 2
 linarith
def g (a : ℝ) (y : Space) := (√(‖y‖^2+a^2))⁻¹
lemma g0 (a y) : 0≤ g a y := by unfold g; positivity
lemma gs (p : 0<a) : ContDiff ℝ (⊤:ℕ∞) (g a) :=
 (((contDiff_norm_sq ℝ).add contDiff_const).sqrt (fun _=>by positivity)).inv (fun _=>by positivity)
lemma ns (y : Space) : ‖y‖^2=∑ k,y k^2 := by simp [EuclideanSpace.norm_sq_eq]
lemma g1 (p : 0<a) (y) : (‖y‖^2+a^2)*g a y^2=1 := by
 rw [g,inv_pow,Real.sq_sqrt (by positivity)]; field_simp
lemma gu (p : 0<a) (y : Space) : ∑ k,(y k*g a y)^2≤1 := by
 simp only [mul_pow,←Finset.sum_mul,←ns]; /-> ⊢ ‖y‖ ^ 2 * g a y ^ 2 ≤ 1 -/ nlinarith [g1 p y,sq_nonneg (a*g a y)]
def Y (j : Fin 3) (y : X → Space) := Continuous y ∧ ∀ k x (t:ℝ),y (x+t•ee j k)=y x+t•EuclideanSpace.single k 1
lemma yy (j) (p : Space) : Y j (fun x=>x j-p) := ⟨by fun_prop,by intros; simp [ee]; /-> x✝ : X;  t✝ : ℝ  ⊢ x✝ j + t✝ • EuclideanSpace.single k✝ 1 - p = x✝ j - p + t✝ • EuclideanSpace.single k✝ 1 -/ abel⟩
lemma Y.k {j y} (h : Y j y) (k) : H j k (fun x=>y x k) (fun _=>1) := by
 intro x; /-> x : X  ⊢ HasDerivAt (fun t => (fun x => (y x).ofLp k) (x + t • ee j k)) ((fun x => 1) x) 0 -/ simpa [h.2] using (hasDerivAt_id' (0:ℝ)).const_add (y x k)
lemma Y.d {j y} (h : Y j y) (p : 0<a) (k) : H j k (fun x=>g a (y x)) (fun x=> -y x k*g a (y x)^3) := by
 intro x
 --> x : X
 --> ⊢ HasDerivAt (fun t => (fun x => g a (y x)) (x + t • ee j k)) ((fun x => -(y x).ofLp k * g a (y x) ^ 3) x) 0
 have q := ((((((hasDerivAt_id' (0:ℝ)).smul_const (EuclideanSpace.single k (1:ℝ))).const_add (y x)).norm_sq).add_const (a^2)).sqrt (by positivity)).fun_inv (by positivity)
 --> q : HasDerivAt (fun i => (√(‖y x + i • EuclideanSpace.single k 1‖ ^ 2 + a ^ 2))⁻¹) (-(2 * inner ℝ (y x + 0 • EuclideanSpace.single k 1) (1 • EuclideanSpace.single k 1) / (2 * √(‖y x + 0 • EuclideanSpace.single k 1‖ ^ 2 + a ^ 2))) / √(‖y x + 0 • EuclideanSpace.single k 1‖ ^ 2 + a ^ 2) ^ 2) 0
 simp only [h.2,g]
 --> ⊢ HasDerivAt (fun t => (√(‖y x + t • EuclideanSpace.single k 1‖ ^ 2 + a ^ 2))⁻¹) (-(y x).ofLp k * (√(‖y x‖ ^ 2 + a ^ 2))⁻¹ ^ 3) 0
 refine q.congr_deriv ?_
 --> ⊢ -(2 * inner ℝ (y x + 0 • EuclideanSpace.single k 1) (1 • EuclideanSpace.single k 1) / (2 * √(‖y x + 0 • EuclideanSpace.single k 1‖ ^ 2 + a ^ 2))) / √(‖y x + 0 • EuclideanSpace.single k 1‖ ^ 2 + a ^ 2) ^ 2 = -(y x).ofLp k * (√(‖y x‖ ^ 2 + a ^ 2))⁻¹ ^ 3
 simp [EuclideanSpace.inner_single_right]; /-> ⊢ -(2 * (y x).ofLp k / (2 * √(‖y x‖ ^ 2 + a ^ 2))) / √(‖y x‖ ^ 2 + a ^ 2) ^ 2 = -((y x).ofLp k * (√(‖y x‖ ^ 2 + a ^ 2) ^ 3)⁻¹) -/ field_simp
def T (f w : X → ℝ) (j : Fin 3) := ∫ x,w x*∑ k,D f j k x^2
lemma N.t (h : N f) {w} (c : Continuous w) (j) : J (fun x=>w x*∑ k,D f j k x^2) (T f w j) := ⟨by ii h,rfl⟩
lemma N.m (h : N f) {w} (c : Continuous w) : J (fun x=>w x*f x^2) (mean w f) := ⟨by ii h,rfl⟩
structure W (j : Fin 3) (w m : X → ℝ) : Prop where
 c : Continuous w
 e : Continuous m
 p : ∀ x,0≤ w x
 d : ∃ d : Fin 3 → X → ℝ,(∀ k,Continuous (d k)) ∧ (∀ k,H j k w (d k)) ∧ ∀ x (u : Fin 3 → ℝ),∑ k,u k^2≤1 → 0≤ m x+∑ k,d k x*u k
lemma reg (h : N f) {j w m y} (v : W j w m) (z : Y j y) {c:ℝ} (hc : 0<c) (p : 0<a) :
 mean (fun x=>w x*g a (y x)) f ≤ (c⁻¹*T f w j+c*mean w f+mean m f)/2 := by
 obtain ⟨cw,cm,w0,d,cd,hd,b⟩ := v
 --> cw : Continuous w;  cm : Continuous m;  w0 : ∀ (x : X), 0 ≤ w x;  d : Fin 3 → X → ℝ
 --> cd : ∀ (k : Fin 3), Continuous (d k);  hd : ∀ (k : Fin 3), H j k w (d k)
 --> b : ∀ (x : X) (u : Fin 3 → ℝ), ∑ k, u k ^ 2 ≤ 1 → 0 ≤ m x + ∑ k, d k x * u k
 have cg := (gs p).continuous
 --> cg : Continuous (g a)
 have cy := z.1
 --> cy : Continuous y
 have A (k) : H j k (fun x=>w x*(y x k*g a (y x))) (fun x=>d k x*(y x k*g a (y x))+w x*(g a (y x)-y x k^2*g a (y x)^3)) := fun x=>
  ((hd k x).fun_mul ((z.k k x).fun_mul (z.d p k x))).congr_deriv (by simp only [zero_smul,add_zero]; /-> k : Fin 3;  x : X  ⊢ d k x * ((y x).ofLp k * g a (y x)) + w x * (1 * g a (y x) + (y x).ofLp k * (-(y x).ofLp k * g a (y x) ^ 3)) = d k x * ((y x).ofLp k * g a (y x)) + w x * (g a (y x) - (y x).ofLp k ^ 2 * g a (y x) ^ 3) -/ ring)
 have := ((h.m (w:=fun x=>w x*g a (y x)) (by fun_prop)).m 2).le (((((h.t cw j).m c⁻¹).add ((h.m cw).m c)).add (h.m cm)).add (js fun k=>ibp h (A k) (by fun_prop) (by fun_prop))) (by
  --> ⊢ ∀ (x : X), 2 * (w x * g a (y x) * f x ^ 2) ≤ c⁻¹ * (w x * ∑ k, D f j k x ^ 2) + c * (w x * f x ^ 2) + m x * f x ^ 2 + ∑ i, ((d i x * ((y x).ofLp i * g a (y x)) + w x * (g a (y x) - (y x).ofLp i ^ 2 * g a (y x) ^ 3)) * f x ^ 2 + w x * ((y x).ofLp i * g a (y x)) * (2 * f x * D f j i x))
  intro x
  --> x : X
  have u := gu p (y x)
  --> u : ∑ k, ((y x).ofLp k * g a (y x)) ^ 2 ≤ 1
  have := w0 x
  --> this : 0 ≤ w x
  have := g0 a (y x)
  --> this : 0 ≤ g a (y x)
  have q := mul_nonneg (b x _ u) (sq_nonneg (f x))
  --> q : 0 ≤ (m x + ∑ k, d k x * ((y x).ofLp k * g a (y x))) * f x ^ 2
  have r := mul_le_mul_of_nonneg_left u (show 0≤ w x*(g a (y x)+c)*f x^2 by positivity)
  --> r : w x * (g a (y x) + c) * f x ^ 2 * ∑ k, ((y x).ofLp k * g a (y x)) ^ 2 ≤ w x * (g a (y x) + c) * f x ^ 2 * 1
  have s (A B:ℝ) : 0≤ w x*(c⁻¹*A^2+2*A*B+c*B^2) := by
   rw [show c⁻¹*A^2+2*A*B+c*B^2=(A+c*B)^2/c by field_simp; ring]; /-> ⊢ 0 ≤ w x * ((A + c * B) ^ 2 / c) -/ positivity
  have t (k) := s (D f j k x) (y x k*g a (y x)*f x)
  --> t : ∀ (k : Fin 3), 0 ≤ w x * (c⁻¹ * D f j k x ^ 2 + 2 * D f j k x * ((y x).ofLp k * g a (y x) * f x) + c * ((y x).ofLp k * g a (y x) * f x) ^ 2)
  simp only [Fin.sum_univ_three] at q r ⊢
  --> q : 0 ≤ (m x + (d 0 x * ((y x).ofLp 0 * g a (y x)) + d 1 x * ((y x).ofLp 1 * g a (y x)) + d 2 x * ((y x).ofLp 2 * g a (y x)))) * f x ^ 2
  --> r : w x * (g a (y x) + c) * f x ^ 2 * (((y x).ofLp 0 * g a (y x)) ^ 2 + ((y x).ofLp 1 * g a (y x)) ^ 2 + ((y x).ofLp 2 * g a (y x)) ^ 2) ≤ w x * (g a (y x) + c) * f x ^ 2 * 1
  --> ⊢ (long)
  linarith [t 0,t 1,t 2])
 --> this : 2 * mean (fun x => w x * g a (y x)) f ≤ c⁻¹ * T f w j + c * mean w f + mean m f + ∑ i, 0
 simp only [Finset.sum_const_zero] at this
 --> this : 2 * mean (fun x => w x * g a (y x)) f ≤ c⁻¹ * T f w j + c * mean w f + mean m f + 0
 linarith
lemma sing (h : N f) {j w m y} (v : W j w m) (z : Y j y) (c:ℝ) (hc : 0<c) :
 Integrable (fun x=>w x*‖y x‖⁻¹*f x^2) ∧ ∫ x,w x*‖y x‖⁻¹*f x^2 ≤ (c⁻¹*T f w j+c*mean w f+mean m f)/2 := by
 have cw := v.c
 --> cw : Continuous w
 have cy := z.1
 --> cy : Continuous y
 set B := (c⁻¹*T f w j+c*mean w f+mean m f)/2
 --> ⊢ Integrable (fun x => w x * ‖y x‖⁻¹ * f x ^ 2) volume ∧ ∫ (x : X), w x * ‖y x‖⁻¹ * f x ^ 2 ≤ B
 let b (n:ℕ) : ℝ := 1/(n+1)
 have p (n) : 0<b n := by positivity
 let u (n) (x) := w x*(‖y x‖^2*g (b n) (y x)^3)*f x^2
 have I (n) : Integrable (u n) := by have := (gs (p n)).continuous; unfold u; /-> this : Continuous (g (b n))  ⊢ Integrable (fun x => w x * (‖y x‖ ^ 2 * g (b n) (y x) ^ 3) * f x ^ 2) volume -/ ii h
 have P (n x) : 0≤ u n x := by have := v.p x; unfold u g; /-> this : 0 ≤ w x  ⊢ 0 ≤ w x * (‖y x‖ ^ 2 * (√(‖y x‖ ^ 2 + b n ^ 2))⁻¹ ^ 3) * f x ^ 2 -/ positivity
 have L (n) : ∫ x,u n x ≤ B := by
  have := (gs (p n)).continuous
  --> this : Continuous (g (b n))
  refine le_trans ((jj _ (I n)).le (h.m (by fun_prop)) fun x=>?_) (reg h v z hc (p n))
  --> x : X  ⊢ u n x ≤ w x * g (b n) (y x) * f x ^ 2
  have q := mul_nonneg (mul_nonneg (v.p x) (g0 (b n) (y x))) (sq_nonneg (f x))
  --> q : 0 ≤ w x * g (b n) (y x) * f x ^ 2
  have r : ‖y x‖^2*g (b n) (y x)^2≤1 := by nlinarith [g1 (p n) (y x),sq_nonneg (b n*g (b n) (y x))]
  unfold u; /-> ⊢ w x * (‖y x‖ ^ 2 * g (b n) (y x) ^ 3) * f x ^ 2 ≤ w x * g (b n) (y x) * f x ^ 2 -/ linarith [mul_le_mul_of_nonneg_left r q]
 have C (x) : Tendsto (u · x) atTop (𝓝 (w x*‖y x‖⁻¹*f x^2)) := by
  by_cases e : ‖y x‖=0
  --> e : ‖y x‖ = 0
  · simp [u,e]
  --> e : ¬‖y x‖ = 0
  have t : Tendsto b atTop (𝓝 0) := tendsto_one_div_add_atTop_nhds_zero_nat
  have q := ((((t.pow 2).const_add (‖y x‖^2)).sqrt.inv₀ (by simpa using e)).pow 3).const_mul (‖y x‖^2)
  --> q : Tendsto (fun x_1 => ‖y x‖ ^ 2 * (√(‖y x‖ ^ 2 + b x_1 ^ 2))⁻¹ ^ 3) atTop (𝓝 (‖y x‖ ^ 2 * (√(‖y x‖ ^ 2 + 0 ^ 2))⁻¹ ^ 3))
  rw [show ‖y x‖^2*(√(‖y x‖^2+0^2))⁻¹^3=‖y x‖⁻¹ by simp; field_simp] at q
  --> q : Tendsto (fun x_1 => ‖y x‖ ^ 2 * (√(‖y x‖ ^ 2 + b x_1 ^ 2))⁻¹ ^ 3) atTop (𝓝 ‖y x‖⁻¹)
  exact (q.const_mul _).mul_const _
 have Q : 0≤ᵐ[volume] fun x=>w x*‖y x‖⁻¹*f x^2 := .of_forall fun x=>by have := v.p x; dsimp; /-> x : X;  this : 0 ≤ w x  ⊢ 0 ≤ w x * ‖y x‖⁻¹ * f x ^ 2 -/ positivity
 have M : AEStronglyMeasurable (fun x=>w x*‖y x‖⁻¹*f x^2) volume := aestronglyMeasurable_of_tendsto_ae _ (fun n=>(I n).1) (.of_forall C)
 have F := lintegral_liminf_le' (u:=atTop) (fun n=>(I n).aemeasurable.ennreal_ofReal)
 --> F : ∫⁻ (a : X), liminf (fun i => ENNReal.ofReal (u i a)) atTop ≤ liminf (fun i => ∫⁻ (a : X), ENNReal.ofReal (u i a)) atTop
 simp only [fun x=>(ENNReal.tendsto_ofReal (C x)).liminf_eq] at F
 --> F : ∫⁻ (a : X), ENNReal.ofReal (w a * ‖y a‖⁻¹ * f a ^ 2) ≤ …
 have G := F.trans (liminf_le_of_frequently_le' (x:=ENNReal.ofReal B) (.of_forall fun n=>by
  --> n : ℕ  ⊢ ∫⁻ (a : X), ENNReal.ofReal (u n a) ≤ ENNReal.ofReal B
  rw [←ofReal_integral_eq_lintegral_ofReal (I n) (.of_forall (P n))]; /-> ⊢ ENNReal.ofReal (∫ (x : X), u n x) ≤ ENNReal.ofReal B -/ exact ENNReal.ofReal_le_ofReal (L n)))
 --> G : ∫⁻ (a : X), ENNReal.ofReal (w a * ‖y a‖⁻¹ * f a ^ 2) ≤ ENNReal.ofReal B
 refine ⟨⟨M,(hasFiniteIntegral_iff_ofReal Q).2 (G.trans_lt (by simp))⟩,?_⟩
 --> ⊢ ∫ (x : X), w x * ‖y x‖⁻¹ * f x ^ 2 ≤ B
 rw [integral_eq_lintegral_of_nonneg_ae Q M]
 --> ⊢ (∫⁻ (a : X), ENNReal.ofReal (w a * ‖y a‖⁻¹ * f a ^ 2)).toReal ≤ B
 exact ENNReal.toReal_le_of_le_ofReal ((integral_nonneg (P 0)).trans (L 0)) G
lemma w1 (j) : W j (fun _=>1) (fun _=>0) := ⟨by fun_prop,by fun_prop,by simp,fun _ _=>0,by intro; fun_prop,fun _ _=>hasDerivAt_const _ _,by simp⟩
def pA : Space := !₂[0,0,-0.237]
def pB : Space := !₂[0,0,0.663]
def G (a : ℝ) (i : Fin 3) (x : X) := g a (x i-pB)
lemma Gs (p : 0<a) (i) : ContDiff ℝ (⊤:ℕ∞) (G a i) := (gs p).comp (by fun_prop)
lemma Gc (p : 0<a) (i) : Continuous (G a i) := (Gs p i).continuous
lemma Gd {i j} (n : i≠j) (k) : H j k (G a i) (fun _=>0) := by
 intro x; /-> x : X  ⊢ HasDerivAt (fun t => G a i (x + t • ee j k)) ((fun x => 0) x) 0 -/ simpa [G,ee,n] using hasDerivAt_const (0:ℝ) (G a i x)
lemma w2 (p : 0<a) {i j} (n : i≠j) : W j (G a i) (fun _=>0) := ⟨Gc p i,by fun_prop,fun _=>g0 _ _,fun _ _=>0,by intro; fun_prop,Gd n,by simp⟩
def dG (a : ℝ) (i k : Fin 3) (x : X) := -(x i-pB) k*G a i x^3
lemma dc (p : 0<a) (i k) : Continuous (dG a i k) := by have := Gc p i; unfold dG; /-> this : Continuous (G a i)  ⊢ Continuous fun x => -(x i - pB).ofLp k * G a i x ^ 3 -/ fun_prop
lemma w3 (p : 0<a) (i) : W i (G a i) (fun x=>G a i x*g a (x i-pB)) := by
 refine ⟨Gc p i,(Gc p i).mul (Gc p i),fun _=>g0 _ _,dG a i,dc p i,(yy i pB).d p,fun x u h=>?_⟩
 --> x : X;  u : Fin 3 → ℝ;  h : ∑ k, u k ^ 2 ≤ 1  ⊢ 0 ≤ G a i x * g a (x i - pB) + ∑ k, dG a i k x * u k
 unfold dG G
 --> ⊢ 0 ≤ g a (x i - pB) * g a (x i - pB) + ∑ k, -(x i - pB).ofLp k * g a (x i - pB) ^ 3 * u k
 generalize x i-pB=y
 --> y : Space  ⊢ 0 ≤ g a y * g a y + ∑ k, -y.ofLp k * g a y ^ 3 * u k
 have q := gu p y
 --> q : ∑ k, (y.ofLp k * g a y) ^ 2 ≤ 1
 have r : 0≤∑ k,(u k-y k*g a y)^2 := by positivity
 simp only [Fin.sum_univ_three] at *
 --> h : u 0 ^ 2 + u 1 ^ 2 + u 2 ^ 2 ≤ 1
 --> q : (y.ofLp 0 * g a y) ^ 2 + (y.ofLp 1 * g a y) ^ 2 + (y.ofLp 2 * g a y) ^ 2 ≤ 1
 --> r : 0 ≤ (u 0 - y.ofLp 0 * g a y) ^ 2 + (u 1 - y.ofLp 1 * g a y) ^ 2 + (u 2 - y.ofLp 2 * g a y) ^ 2
 --> ⊢ 0 ≤ g a y * g a y + (-y.ofLp 0 * g a y ^ 3 * u 0 + -y.ofLp 1 * g a y ^ 3 * u 1 + -y.ofLp 2 * g a y ^ 3 * u 2)
 linear_combination (g a y^2/2)*(h+q+r)
def U (j : Fin 3) (x : X) := 14*‖x j-pA‖⁻¹+5*‖x j-pB‖⁻¹
def A (f w : X → ℝ) (j : Fin 3) := ∫ x,w x*U j x*f x^2
lemma att (h : N f) {j w m} (v : W j w m) (c:ℝ) (hc : 0<c := by norm_num) :
 J (fun x=>w x*U j x*f x^2) (A f w j) ∧ A f w j≤19/2*(c⁻¹*T f w j+c*mean w f+mean m f) := by
 have p := sing h v (yy j pA) c hc
 --> p : Integrable (fun x => w x * ‖x j - pA‖⁻¹ * f x ^ 2) volume ∧ ∫ (x : X), w x * ‖x j - pA‖⁻¹ * f x ^ 2 ≤ (c⁻¹ * T f w j + c * mean w f + mean m f) / 2
 have q := sing h v (yy j pB) c hc
 --> q : Integrable (fun x => w x * ‖x j - pB‖⁻¹ * f x ^ 2) volume ∧ ∫ (x : X), w x * ‖x j - pB‖⁻¹ * f x ^ 2 ≤ (c⁻¹ * T f w j + c * mean w f + mean m f) / 2
 have r := ((jj _ p.1).m 14).add ((jj _ q.1).m 5)
 --> r : J (fun x => 14 * (w x * ‖x j - pA‖⁻¹ * f x ^ 2) + 5 * (w x * ‖x j - pB‖⁻¹ * f x ^ 2)) ((14 * ∫ (x : X), w x * ‖x j - pA‖⁻¹ * f x ^ 2) + 5 * ∫ (x : X), w x * ‖x j - pB‖⁻¹ * f x ^ 2)
 have e (x:X) : 14*(w x*‖x j-pA‖⁻¹*f x^2)+5*(w x*‖x j-pB‖⁻¹*f x^2)=w x*U j x*f x^2 := by unfold U; /-> ⊢ … = w x * (14 * ‖x j - pA‖⁻¹ + 5 * ‖x j - pB‖⁻¹) * f x ^ 2 -/ ring
 simp only [e] at r
 --> r : J (fun x => w x * U j x * f x ^ 2) …
 exact ⟨⟨r.1,rfl⟩,by unfold A; /-> ⊢ ∫ (x : X), w x * U j x * f x ^ 2 ≤ 19 / 2 * (c⁻¹ * T f w j + c * mean w f + mean m f) -/ linarith [r.2,p.2,q.2]⟩
abbrev S := molecule 3 2 nuclei
abbrev R := nuclearRepulsion nuclei
def en (f : X → ℝ) (x : X) := (∑ j,∑ k,D f j k x^2/2)+(coulomb nuclei x+R)*f x^2
lemma ene (f) : S.energy f=∫ x,en f x := by simp [Particles.energy,molecule,kinetic,en,D,ee]
lemma cou (x:X) : coulomb nuclei x=∑ i,((∑ j∈Finset.Iio i,‖x i-x j‖⁻¹)-U i x) := by
 simp [coulomb,nuclei,U,pA,pB,div_eq_mul_inv]
def rep (x:X) := ∑ i,∑ j∈Finset.Iio i,‖x i-x j‖⁻¹
lemma co (x:X) : coulomb nuclei x=rep x-∑ i,U i x := by rw [cou,Finset.sum_sub_distrib,rep]
lemma N.r (h : N f) : Integrable fun x=>rep x*f x^2 := by
 simp only [rep,Finset.sum_mul]
 --> ⊢ Integrable (fun x => ∑ x_1, ∑ i < x_1, ‖x x_1 - x i‖⁻¹ * f x ^ 2) volume
 refine integrable_finset_sum _ fun i _=>integrable_finset_sum _ fun j l=>?_
 --> i : Fin 3;  x✝ : i ∈ Finset.univ;  j : Fin 3;  l : j ∈ Finset.Iio i
 --> ⊢ Integrable (fun x => ‖x i - x j‖⁻¹ * f x ^ 2) volume
 have n := (Finset.mem_Iio.1 l).ne
 --> n : j ≠ i
 simpa using (sing h (w1 i) (y:=fun x=>x i-x j) ⟨by fun_prop,by intros; simp [ee,n]; abel⟩ 1 one_pos).1
lemma N.e (h : N f) : J (en f) (S.energy f) := by
 refine ⟨?_,(ene f).symm⟩
 --> ⊢ Integrable (en f) volume
 refine (((jj (fun x=>(∑ j,∑ k,D f j k x^2/2)+R*f x^2) (by ii h)).add (jj _ h.r)).add ((js fun j=>(att h (w1 j) 1).1).m (-1))).1.congr (.of_forall fun x=>?_)
 --> x : X
 --> ⊢ (fun x => ∑ j, ∑ k, D f j k x ^ 2 / 2 + R * f x ^ 2 + rep x * f x ^ 2 + -1 * ∑ i, 1 * U i x * f x ^ 2) x = en f x
 simp only [en,co,Fin.sum_univ_three]; ring
lemma el (f x) : (∑ j,∑ k,D f j k x^2/2)+(R-∑ j,U j x)*f x^2≤ en f x := by
 have : 0≤ rep x*f x^2 := by unfold rep; /-> ⊢ 0 ≤ (∑ i, ∑ j < i, ‖x i - x j‖⁻¹) * f x ^ 2 -/ positivity
 rw [en,co]; /-> ⊢ … ≤ ∑ j, ∑ k, D f j k x ^ 2 / 2 + (rep x - ∑ i, U i x + R) * f x ^ 2 -/ linarith
lemma sn (s : S.IsState f) : N f := ⟨s.1,s.2.1⟩
lemma s1 (s : S.IsState f) : J (fun x=>f x^2) 1 := ⟨by ii (sn s),s.2.2.2⟩
lemma m0 : mean (fun _=>0) f=0 := by simp [mean]
lemma m1 (s : S.IsState f) : mean (fun _=>1) f=1 := by simpa [mean] using s.2.2.2
lemma low (s : S.IsState f) : R+∑ j,(T f (fun _=>1) j/2-A f (fun _=>1) j)≤ S.energy f := by
 have h := sn s
 --> h : N f
 have := (((s1 s).m R).add (js fun j=>((h.t (w1 j).c j).m (1/2)).add ((att h (w1 j) 1).1.m (-1)))).le h.e (fun x=>by
  --> x : X  ⊢ R * f x ^ 2 + ∑ i, (1 / 2 * (1 * ∑ k, D f i k x ^ 2) + -1 * (1 * U i x * f x ^ 2)) ≤ en f x
  have := el f x; simp only [Fin.sum_univ_three] at *; linarith)
 --> this : R * 1 + ∑ i, (1 / 2 * T f (fun x => 1) i + -1 * A f (fun x => 1) i) ≤ S.energy f
 simp only [Fin.sum_univ_three] at *; /-> this : R * 1 + (1 / 2 * T f (fun x => 1) 0 + -1 * A f (fun x => 1) 0 + (1 / 2 * T f (fun x => 1) 1 + -1 * A f (fun x => 1) 1) + (1 / 2 * T f (fun x => 1) 2 + -1 * A f (fun x => 1) 2)) ≤ S.energy f  ⊢ R + (T f (fun x => 1) 0 / 2 - A f (fun x => 1) 0 + (T f (fun x => 1) 1 / 2 - A f (fun x => 1) 1) + (T f (fun x => 1) 2 / 2 - A f (fun x => 1) 2)) ≤ S.energy f -/ linarith
lemma a1 (s : S.IsState f) (j) (c:ℝ) (hc : 0<c := by norm_num) : A f (fun _=>1) j≤19/2*(c⁻¹*T f (fun _=>1) j+c) := by
 simpa [m0,m1 s] using (att (sn s) (w1 j) c hc).2
lemma a2 (s : S.IsState f) (p : 0<a) (j) (c:ℝ) (hc : 0<c := by norm_num) : mean (G a j) f≤(c⁻¹*T f (fun _=>1) j+c)/2 := by
 unfold G; /-> ⊢ mean (fun x => g a (x j - pB)) f ≤ (c⁻¹ * T f (fun x => 1) j + c) / 2 -/ simpa [m0,m1 s] using reg (sn s) (w1 j) (yy j pB) hc p
lemma gle (s : S.IsState f) : S.groundEnergy≤ S.energy f := by
 refine csInf_le ⟨R-600,?_⟩ ⟨f,s,rfl⟩
 rintro _ ⟨f,s,rfl⟩
 have := low s
 rw [Fin.sum_univ_three] at this
 linarith [a1 s 0 19,a1 s 1 19,a1 s 2 19]
lemma N.mul (h : N f) {u : X → ℝ} (s : ContDiff ℝ (⊤:ℕ∞) u) : N (fun x=>u x*f x) := ⟨s.mul h.s,h.c.mul_left⟩
lemma dm (h : N f) {u d j k} (s : ContDiff ℝ (⊤:ℕ∞) u) (p : H j k u d) (x) : D (fun x=>u x*f x) j k x=d x*f x+u x*D f j k x := by
 simpa using ((h.mul s).h j k x).unique ((p x).fun_mul (h.h j k x))
lemma nor (h : N f) (p : Pauli 2 f) (z : 0<∫ x,f x^2) : ∃ u,S.IsState u ∧ S.energy u=S.energy f/∫ x,f x^2 := by
 obtain ⟨c,e⟩ : ∃ c:ℝ,c^2=(∫ x,f x^2)⁻¹ := ⟨_,Real.sq_sqrt (by positivity)⟩
 have n := h.mul (contDiff_const (c:=c))
 --> n : N fun x => c * f x
 refine ⟨_,⟨n.s,n.c,fun i j a b x=>by simp [p i j a b x],by simp [mul_pow,integral_const_mul,e,z.ne']⟩,?_⟩
 --> ⊢ (S.energy fun x => c * f x) = S.energy f / ∫ (x : X), f x ^ 2
 have q (x) : en (fun x=>c*f x) x=c^2*en f x := by
  simp only [en,fun j k=>dm (j:=j) (k:=k) (d:=fun _=>0) h (contDiff_const (c:=c)) (fun _=>hasDerivAt_const _ _),Fin.sum_univ_three]; ring
 simp only [ene,q,integral_const_mul,e]; /-> ⊢ (∫ (x : X), f x ^ 2)⁻¹ * ∫ (a : X), en f a = (∫ (a : X), en f a) / ∫ (x : X), f x ^ 2 -/ ring
lemma var (h : N f) (p : Pauli 2 f) (z : 0<∫ x,f x^2) : S.groundEnergy*(∫ x,f x^2)≤ S.energy f := by
 obtain ⟨u,s,e⟩ := nor h p z
 --> u : (Fin 3 → Space) → ℝ;  s : S.IsState u;  e : S.energy u = S.energy f / ∫ (x : X), f x ^ 2
 exact (le_div_iff₀ z).1 (e ▸ gle s)
lemma ex : ∃ f,S.IsState f := …  -- left out, as it's proved elsewhere
lemma eup : S.groundEnergy≤ R := by
 obtain ⟨f,s⟩ := ex
 --> f : (Fin 3 → Space) → ℝ;  s : S.IsState f
 have h := sn s
 --> h : N f
 obtain ⟨K,k⟩ : ∃ K,J (fun x=>∑ j,∑ k,D f j k x^2/2) K := ⟨_,by ii h,rfl⟩
 obtain ⟨V,v⟩ : ∃ V,J _ V := ⟨_,jj _ h.r⟩
 --> V : ℝ;  v : J (fun x => rep x * f x ^ 2) V
 have q (t:ℝ) (p : 0<t) : S.groundEnergy≤ t^2*K+t*V+R*1 := by
  have n : N (fun x=>f (t•x)) := ⟨h.s.comp (by fun_prop),h.c.comp_smul p.ne'⟩
  obtain ⟨c,c0,C⟩ : ∃ c>0,∀ {u r},J u r → J (fun x=>u (t•x)) (c*r) :=
   ⟨|(t^Module.finrank ℝ X)⁻¹|,by positivity,fun {u r} j=>⟨j.1.comp_smul p.ne',by rw [Measure.integral_comp_smul,j.2]; /-> u : X → ℝ;  r : ℝ;  j : J u r  ⊢ |(t ^ Module.finrank ℝ X)⁻¹| • r = |(t ^ Module.finrank ℝ X)⁻¹| * r -/ rfl⟩⟩
  have o := (C (s1 s)).2
  --> o : ∫ (x : X), (fun x => f (t • x) ^ 2) x = c * 1
  have l := var n (fun i j a b x=>s.2.2.1 i j a b (t•x)) (by linarith)
  --> l : S.groundEnergy * ∫ (x : X), f (t • x) ^ 2 ≤ S.energy fun x => f (t • x)
  rw [o] at l
  --> l : S.groundEnergy * (c * 1) ≤ S.energy fun x => f (t • x)
  have := n.e.le (C (((k.m (t^2)).add (v.m t)).add ((s1 s).m R))) (fun x=>by
   --> x : X
   --> ⊢ en (fun x => f (t • x)) x ≤ t ^ 2 * ∑ j, ∑ k, D f j k (t • x) ^ 2 / 2 + t * (rep (t • x) * f (t • x) ^ 2) + R * f (t • x) ^ 2
   have d (j k) : D (fun x=>f (t•x)) j k x=t*D f j k (t•x) := by simp [D,fderiv_comp_smul]
   have r : rep x=t*rep (t•x) := by
    simp only [rep,Pi.smul_apply,←smul_sub,norm_smul,mul_inv,←Finset.mul_sum,Real.norm_of_nonneg p.le,mul_inv_cancel_left₀ p.ne']
   have : 0≤(∑ j,U j x)*f (t•x)^2 := by unfold U; /-> ⊢ 0 ≤ (∑ j, (14 * ‖x j - pA‖⁻¹ + 5 * ‖x j - pB‖⁻¹)) * f (t • x) ^ 2 -/ positivity
   simp only [en,co,d,r,Fin.sum_univ_three] at this ⊢; /-> this : 0 ≤ (U 0 x + U 1 x + U 2 x) * f (t • x) ^ 2  ⊢ (long) -/ linarith)
  --> this : (S.energy fun x => f (t • x)) ≤ c * (t ^ 2 * K + t * V + R * 1)
  exact le_of_mul_le_mul_left (by linarith) c0
 have c : Continuous fun t:ℝ=>t^2*K+t*V+R*1 := by fun_prop
 simpa using ge_of_tendsto (c.continuousWithinAt (s:=Set.Ioi 0) (x:=0)) (eventually_nhdsWithin_of_forall q)
def sp (a : ℝ) (i : Fin 3) (x:X) := spike a ‖x i-pB‖
lemma spe (a i) : sp a i=fun x=>3*a^2/4/Real.pi*G a i x^5 := by ext x; unfold sp spike G g; generalize √(‖x i-pB‖^2+a^2)=z; /-> x : X;  z : ℝ  ⊢ 3 * a ^ 2 / (4 * Real.pi * z ^ 5) = 3 * a ^ 2 / 4 / Real.pi * z⁻¹ ^ 5 -/ ring
lemma sc (p : 0<a) (i) : Continuous (sp a i) := by have := Gc p i; rw [spe]; /-> this : Continuous (G a i)  ⊢ Continuous fun x => 3 * a ^ 2 / 4 / Real.pi * G a i x ^ 5 -/ fun_prop
def B (f : X → ℝ) (a : ℝ) (i : Fin 3) (x:X) := G a i x*(en f x-S.groundEnergy*f x^2)+∑ k,dG a i k x*f x*D f i k x/2
lemma Gb (p : 0<a) (i x) : G a i x≤ a⁻¹ := inv_anti₀ p (Real.le_sqrt_of_sq_le (by simp))
lemma key (h : N f) (p : 0<a) (i) : Integrable (B f a i) ∧ Real.pi*mean (sp a i) f-1083*mean (G a i) f≤∫ x,B f a i x := by
 have c := Gc p i
 --> c : Continuous (G a i)
 have cd := dc p i
 --> cd : ∀ (k : Fin 3), Continuous (dG a i k)
 have I : Integrable (B f a i) := Integrable.add ((h.e.1.sub (by ii h)).bdd_mul (c:=a⁻¹) c.aestronglyMeasurable (.of_forall fun x=>(Real.norm_of_nonneg (g0 _ _)).trans_le (Gb p i x))) (by ii h)
 refine ⟨I,?_⟩
 --> ⊢ Real.pi * mean (sp a i) f - 1083 * mean (G a i) f ≤ ∫ (x : X), B f a i x
 have d (k) : H i k (dG a i k) (fun x=>3*(x i-pB) k^2*G a i x^5-G a i x^3) := fun x=>
  (((yy i pB).k k x).fun_neg.fun_mul (((yy i pB).d p k x).fun_pow 3)).congr_deriv (by simp [G]; /-> k : Fin 3;  x : X  ⊢ -g a (x i - pB) ^ 3 + (pB.ofLp k - (x i).ofLp k) * (3 * g a (x i - pB) ^ 2 * ((pB.ofLp k - (x i).ofLp k) * g a (x i - pB) ^ 3)) = 3 * ((x i).ofLp k - pB.ofLp k) ^ 2 * g a (x i - pB) ^ 5 - g a (x i - pB) ^ 3 -/ ring)
 have q (j) : J (fun x=>G a i x*U j x*f x^2) (A f (G a i) j) ∧ A f (G a i) j≤ T f (G a i) j/2+361/2*mean (G a i) f+if i=j then 1083/2*mean (G a i) f else 0 := by
  split_ifs with e
  --> e : i = j  ⊢ … ∧ A f (G a i) j ≤ … + 1083 / 2 * mean (G a i) f
  · subst e
    --> ⊢ J (fun x => G a i x * U i x * f x ^ 2) (A f (G a i) i) ∧ A f (G a i) i ≤ T f (G a i) i / 2 + 361 / 2 * mean (G a i) f + 1083 / 2 * mean (G a i) f
    exact (att h (w3 p i) 38).imp id fun l=>by linarith [reg h (w3 p i) (yy i pB) (c:=38) (by norm_num) p]
  --> e : ¬i = j  ⊢ … ∧ A f (G a i) j ≤ … + 0
  · exact (att h (w2 p e) 19).imp id fun l=>by rw [m0] at l; /-> l : A f (G a i) j ≤ 19 / 2 * (19⁻¹ * T f (G a i) j + 19 * mean (G a i) f + 0)  ⊢ A f (G a i) j ≤ T f (G a i) j / 2 + 361 / 2 * mean (G a i) f + 0 -/ linarith
 have l := ((((h.m (sc p i)).m Real.pi).add (js fun j=>((h.t c j).m (1/2)).add ((q j).1.m (-1)))).add ((js fun k=>ibp h (d k) (cd k) (by fun_prop)).m (1/4))).le (jj _ I) (fun x=>by
  --> x : X
  --> ⊢ Real.pi * (sp a i x * f x ^ 2) + ∑ i_1, (1 / 2 * (G a i x * ∑ k, D f i_1 k x ^ 2) + -1 * (G a i x * U i_1 x * f x ^ 2)) + 1 / 4 * ∑ i_1, ((3 * (x i - pB).ofLp i_1 ^ 2 * G a i x ^ 5 - G a i x ^ 3) * f x ^ 2 + dG a i i_1 x * (2 * f x * D f i i_1 x)) ≤ B f a i x
  have e : Real.pi*sp a i x=3*a^2/4*G a i x^5 := by rw [spe]; /-> ⊢ Real.pi * (fun x => 3 * a ^ 2 / 4 / Real.pi * G a i x ^ 5) x = 3 * a ^ 2 / 4 * G a i x ^ 5 -/ field_simp
  have z : 0≤ G a i x := g0 _ _
  have u : (‖x i-pB‖^2+a^2)*G a i x^2=1 := g1 p _
  have v := el f x
  --> v : ∑ j, ∑ k, D f j k x ^ 2 / 2 + (R - ∑ j, U j x) * f x ^ 2 ≤ en f x
  simp only [B,ns,Fin.sum_univ_three] at u v ⊢
  --> u : ((x i - pB).ofLp 0 ^ 2 + (x i - pB).ofLp 1 ^ 2 + (x i - pB).ofLp 2 ^ 2 + a ^ 2) * G a i x ^ 2 = 1
  --> v : D f 0 0 x ^ 2 / 2 + D f 0 1 x ^ 2 / 2 + D f 0 2 x ^ 2 / 2 + (D f 1 0 x ^ 2 / 2 + D f 1 1 x ^ 2 / 2 + D f 1 2 x ^ 2 / 2) + (D f 2 0 x ^ 2 / 2 + D f 2 1 x ^ 2 / 2 + D f 2 2 x ^ 2 / 2) + (R - (U 0 x + U 1 x + U 2 x)) * f x ^ 2 ≤ en f x
  --> ⊢ (long)
  linear_combination f x^2*e+G a i x*v+(G a i x*f x^2)*eup+(3/4*G a i x^3*f x^2)*u)
 --> l : Real.pi * mean (sp a i) f + ∑ i_1, (1 / 2 * T f (G a i) i_1 + -1 * A f (G a i) i_1) + 1 / 4 * ∑ i, 0 ≤ ∫ (x : X), B f a i x
 have r := Finset.sum_le_sum (s:=.univ) fun j _=>(q j).2
 --> r : ∑ i_1, A f (G a i) i_1 ≤ ∑ i_1, (T f (G a i) i_1 / 2 + 361 / 2 * mean (G a i) f + if i = i_1 then 1083 / 2 * mean (G a i) f else 0)
 simp only [Finset.sum_add_distrib,Finset.sum_ite_eq,Finset.mem_univ,if_true] at r
 --> r : ∑ i_1, A f (G a i) i_1 ≤ ∑ x, T f (G a i) x / 2 + ∑ x, 361 / 2 * mean (G a i) f + 1083 / 2 * mean (G a i) f
 simp only [Fin.sum_univ_three] at l r
 --> l : Real.pi * mean (sp a i) f + (1 / 2 * T f (G a i) 0 + -1 * A f (G a i) 0 + (1 / 2 * T f (G a i) 1 + -1 * A f (G a i) 1) + (1 / 2 * T f (G a i) 2 + -1 * A f (G a i) 2)) + 1 / 4 * (0 + 0 + 0) ≤ ∫ (x : X), B f a i x
 --> r : A f (G a i) 0 + A f (G a i) 1 + A f (G a i) 2 ≤ T f (G a i) 0 / 2 + T f (G a i) 1 / 2 + T f (G a i) 2 / 2 + (361 / 2 * mean (G a i) f + 361 / 2 * mean (G a i) f + 361 / 2 * mean (G a i) f) + 1083 / 2 * mean (G a i) f
 linarith
lemma stat (p : 0<a) (n : Fin 3 → ℝ) (n0 : ∀ i,0≤ n i ∧ n i≤1) (sy : n 0=n 1) :
 ∃ ε>0,∀ f,S.IsState f → S.energy f≤ S.groundEnergy+ε → ∑ i,n i*∫ x,B f a i x≤1 := by
 obtain ⟨t,t0,tl⟩ := exists_pos_mul_lt one_pos (6*a⁻¹+18*a⁻¹^4)
 --> t : ℝ;  t0 : 0 < t;  tl : (6 * a⁻¹ + 18 * a⁻¹ ^ 4) * t < 1
 have t1 : 0≤ t*a⁻¹ := by positivity
 have t2 : 0≤ t*a⁻¹^4 := by positivity
 refine ⟨t/2,by positivity,fun f s e=>?_⟩
 --> f : (Fin 3 → Space) → ℝ;  s : S.IsState f;  e : S.energy f ≤ S.groundEnergy + t / 2
 have h := sn s
 --> h : N f
 let w (x) := 1-t*∑ i,n i*G a i x
 have wl (x) : 1/2≤ w x := by
  have q (i) : n i*G a i x≤ a⁻¹ := (mul_le_of_le_one_left (g0 _ _) (n0 i).2).trans (Gb p i x)
  simp only [w,Fin.sum_univ_three]; /-> ⊢ 1 / 2 ≤ 1 - t * (n 0 * G a 0 x + n 1 * G a 1 x + n 2 * G a 2 x) -/ nlinarith [q 0,q 1,q 2]
 have wp (x) : 0<w x := by linarith [wl x]
 let F (x) := √(w x)
 have F2 (x) : F x^2=w x := Real.sq_sqrt (wp x).le
 have Fs : ContDiff ℝ (⊤:ℕ∞) F := ContDiff.sqrt (by have := Gs p; unfold w; fun_prop) fun x=>(wp x).ne'
 have d (j k) : H j k F (fun x=> -(t*(n j*dG a j k x))/(2*F x)) := by
  intro x
  --> x : X
  --> ⊢ HasDerivAt (fun t => F (x + t • ee j k)) ((fun x => -(t * (n j * dG a j k x)) / (2 * F x)) x) 0
  have q (i) : HasDerivAt (fun t:ℝ=>G a i (x+t•ee j k)) (if i=j then dG a j k x else 0) 0 := by
   split_ifs with e
   --> e : i = j  ⊢ HasDerivAt (fun t => G a i (x + t • ee j k)) (dG a j k x) 0
   · subst e; /-> e : S.energy f ≤ S.groundEnergy + t / 2  ⊢ HasDerivAt (fun t => G a i (x + t • ee i k)) (dG a i k x) 0 -/ exact (yy i pB).d p k x
   --> e : ¬i = j  ⊢ HasDerivAt (fun t => G a i (x + t • ee j k)) 0 0
   · exact Gd e k x
  exact ((((HasDerivAt.fun_sum (u:=.univ) fun i _=>(q i).const_mul (n i)).const_mul t).const_sub 1).sqrt (wp _).ne').congr_deriv (by simp [F,w])
 have m := h.mul Fs
 --> m : N fun x => F x * f x
 have Fc := Fs.continuous
 --> Fc : Continuous F
 have I := jj (fun x=>(F x*f x)^2) (by ii h)
 --> I : J (fun x => (F x * f x) ^ 2) (∫ (x : X), (F x * f x) ^ 2)
 have z := ((s1 s).m (1/2)).le I (fun x=>by rw [mul_pow,F2]; gcongr; /-> x : X  ⊢ 1 / 2 ≤ w x -/ exact wl x)
 --> z : 1 / 2 * 1 ≤ ∫ (x : X), (F x * f x) ^ 2
 have v := var m (by
  --> ⊢ Pauli 2 fun x => F x * f x
  intro i j b c x
  --> i j : Fin 3;  b : i ≠ j;  c : ↑i < 2 ↔ ↑j < 2;  x : Fin 3 → Space
  --> ⊢ (fun x => F x * f x) (x ∘ ⇑(Equiv.swap i j)) = -(fun x => F x * f x) x
  have e : Equiv.swap i j=Equiv.swap 0 1 := by revert i j; decide
  have : w (x∘Equiv.swap i j)=w x := by
   simp only [e,w,G,Fin.sum_univ_three,Function.comp,Equiv.swap_apply_left,Equiv.swap_apply_right,show Equiv.swap (0:Fin 3) 1 2=2 by decide,sy]; /-> ⊢ 1 - t * (n 1 * g a (x 1 - pB) + n 1 * g a (x 0 - pB) + n 2 * g a (x 2 - pB)) = 1 - t * (n 1 * g a (x 0 - pB) + n 1 * g a (x 1 - pB) + n 2 * g a (x 2 - pB)) -/ ring
  simp [F,this,s.2.2.1 i j b c x]) (by linarith)
 --> v : S.groundEnergy * ∫ (x : X), (F x * f x) ^ 2 ≤ S.energy fun x => F x * f x
 have l := (m.e.add (I.m (-S.groundEnergy))).le ((h.e.add ((s1 s).m (t/2-S.groundEnergy))).add ((js fun i=>(jj _ (key h p i).1).m (n i)).m (-t))) (fun x=>by
  --> x : X
  --> ⊢ en (fun x => F x * f x) x + -S.groundEnergy * (F x * f x) ^ 2 ≤ en f x + (t / 2 - S.groundEnergy) * f x ^ 2 + -t * ∑ i, n i * B f a i x
  have q (j k) : D (fun x=>F x*f x) j k x^2≤ w x*D f j k x^2-t*n j*dG a j k x*f x*D f j k x+t/9*f x^2 := by
   rw [dm h Fs (d j k),←F2]
   --> ⊢ (-(t * (n j * dG a j k x)) / (2 * F x) * f x + F x * D f j k x) ^ 2 ≤ F x ^ 2 * D f j k x ^ 2 - … + t / 9 * f x ^ 2
   have Fp : 0<F x := Real.sqrt_pos.2 (wp x)
   have u := (Finset.single_le_sum (fun k _=>sq_nonneg ((x j-pB) k*g a (x j-pB))) (Finset.mem_univ k)).trans (gu p _)
   --> u : ((x j - pB).ofLp k * g a (x j - pB)) ^ 2 ≤ 1
   have b : (n j*dG a j k x)^2≤ a⁻¹^4 := calc
    _ = n j^2*((x j-pB) k*g a (x j-pB))^2*G a j x^4 := by unfold dG G; /-> ⊢ (n j * (-(x j - pB).ofLp k * g a (x j - pB) ^ 3)) ^ 2 = … * g a (x j - pB) ^ 4 -/ ring
    _ ≤ 1^2*1*a⁻¹^4 := by
     obtain ⟨_,_⟩ := n0 j
     --> left✝ : 0 ≤ n j;  right✝ : n j ≤ 1
     have := Gb p j x
     --> this : G a j x ≤ a⁻¹
     have : 0≤ G a j x := g0 _ _
     gcongr
    _ = _ := by ring
   generalize hr : -(t*(n j*dG a j k x))/(2*F x)=r
   --> r : ℝ;  hr : -(t * (n j * dG a j k x)) / (2 * F x) = r  ⊢ (r * f x + F x * D f j k x) ^ 2 ≤ …
   rw [div_eq_iff (by positivity)] at hr
   --> hr : -(t * (n j * dG a j k x)) = r * (2 * F x)
   have r2 := congrArg (·^2) hr
   --> r2 : (-(t * (n j * dG a j k x))) ^ 2 = (r * (2 * F x)) ^ 2
   have o := wl x
   --> o : 1 / 2 ≤ w x
   rw [←F2] at o
   --> o : 1 / 2 ≤ F x ^ 2
   have rb : r^2≤ t/9 := by
    beta_reduce at r2
    linarith [mul_le_mul_of_nonneg_left o (sq_nonneg r),mul_le_mul_of_nonneg_left b (sq_nonneg t),mul_lt_mul_of_pos_left tl t0,mul_nonneg t0.le t1]
   linear_combination f x^2*rb-f x*D f j k x*hr
  have r := Finset.sum_le_sum (s:=.univ) fun j _=>Finset.sum_le_sum (s:=.univ) fun k _=>q j k
  --> r : ∑ i, ∑ i_1, D (fun x => F x * f x) i i_1 x ^ 2 ≤ ∑ i, ∑ i_1, (w x * D f i i_1 x ^ 2 - t * n i * dG a i i_1 x * f x * D f i i_1 x + t / 9 * f x ^ 2)
  simp only [B,en,mul_pow,F2,w,Fin.sum_univ_three] at r ⊢
  linear_combination r/2)
 --> l : (S.energy fun x => F x * f x) + -S.groundEnergy * ∫ (x : X), (F x * f x) ^ 2 ≤ S.energy f + (t / 2 - S.groundEnergy) * 1 + -t * ∑ i, n i * ∫ (x : X), B f a i x
 exact le_of_mul_le_mul_left (by linarith) t0
lemma fin (p : 0<a) : ∃ ε>0,∀ f,S.IsState f → S.energy f≤ S.groundEnergy+ε → mean (spinSum 2 fun y=>spike a ‖y-pB‖) f∈Set.Icc (-17900) 29150 := by
 obtain ⟨b,b0,hb⟩ := stat p ![1,1,0] (by simp [Fin.forall_fin_succ]) rfl
 --> b : ℝ;  b0 : b > 0
 --> hb : ∀ (f : (Fin 3 → Space) → ℝ), S.IsState f → S.energy f ≤ S.groundEnergy + b → ∑ i, ![1, 1, 0] i * ∫ (x : X), B f a i x ≤ 1
 obtain ⟨c,c0,hc⟩ := stat p ![0,0,1] (by simp [Fin.forall_fin_succ]) rfl
 --> c : ℝ;  c0 : c > 0
 --> hc : ∀ (f : (Fin 3 → Space) → ℝ), S.IsState f → S.energy f ≤ S.groundEnergy + c → ∑ i, ![0, 0, 1] i * ∫ (x : X), B f a i x ≤ 1
 refine ⟨min (min b c) (1/1000),by positivity,fun f s e=>?_⟩
 --> f : (Fin 3 → Space) → ℝ;  s : S.IsState f;  e : S.energy f ≤ S.groundEnergy + min (min b c) (1 / 1000)
 simp only [←sub_le_iff_le_add',le_min_iff] at e
 --> e : (S.energy f - S.groundEnergy ≤ b ∧ S.energy f - S.groundEnergy ≤ c) ∧ S.energy f - S.groundEnergy ≤ 1 / 1000
 have u := hb f s (by linarith)
 --> u : ∑ i, ![1, 1, 0] i * ∫ (x : X), B f a i x ≤ 1
 have v := hc f s (by linarith)
 --> v : ∑ i, ![0, 0, 1] i * ∫ (x : X), B f a i x ≤ 1
 simp [Fin.sum_univ_three] at u v
 --> u : (∫ (x : X), B f a 0 x) + ∫ (x : X), B f a 1 x ≤ 1;  v : ∫ (x : X), B f a 2 x ≤ 1
 have h := sn s
 --> h : N f
 have m (i) := h.m (sc p i)
 --> m : ∀ (i : Fin 3), J (fun x => sp a i x * f x ^ 2) (mean (sp a i) f)
 have E : mean (spinSum 2 fun y=>spike a ‖y-pB‖) f=mean (sp a 0) f+mean (sp a 1) f+ -1*mean (sp a 2) f := by
  rw [←(((m 0).add (m 1)).add ((m 2).m (-1))).2]
  --> ⊢ … = ∫ (x : X), (fun x => sp a 0 x * f x ^ 2 + sp a 1 x * f x ^ 2 + -1 * (sp a 2 x * f x ^ 2)) x
  unfold mean; congr 1; ext x; simp [spinSum,Fin.sum_univ_three,sp]; /-> x : Fin 3 → Space  ⊢ (spike a ‖x 0 - pB‖ + spike a ‖x 1 - pB‖ + -spike a ‖x 2 - pB‖) * f x ^ 2 = spike a ‖x 0 - pB‖ * f x ^ 2 + spike a ‖x 1 - pB‖ * f x ^ 2 + -(spike a ‖x 2 - pB‖ * f x ^ 2) -/ ring
 have z (i) : 0≤ mean (sp a i) f := by unfold mean sp spike; /-> ⊢ 0 ≤ ∫ (x : Fin 3 → Space), 3 * a ^ 2 / (4 * Real.pi * √(‖x i - pB‖ ^ 2 + a ^ 2) ^ 5) * f x ^ 2 -/ positivity
 have k (i) : 3.14159*mean (sp a i) f-1083*mean (G a i) f≤∫ x,B f a i x := by
  linarith [(key h p i).2,mul_le_mul_of_nonneg_right Real.pi_gt_d6.le (z i),z i]
 have l := low s
 --> l : R + ∑ j, (T f (fun x => 1) j / 2 - A f (fun x => 1) j) ≤ S.energy f
 rw [Fin.sum_univ_three] at l
 --> l : R + (T f (fun x => 1) 0 / 2 - A f (fun x => 1) 0 + (T f (fun x => 1) 1 / 2 - A f (fun x => 1) 1) + (T f (fun x => 1) 2 / 2 - A f (fun x => 1) 2)) ≤ S.energy f
 rw [E]
 --> ⊢ mean (sp a 0) f + mean (sp a 1) f + -1 * mean (sp a 2) f ∈ Set.Icc (-17900) 29150
 constructor
 --> ⊢ -17900 ≤ mean (sp a 0) f + mean (sp a 1) f + -1 * mean (sp a 2) f
 · linarith [eup,z 0,z 1,k 2,a1 s 0 19,a1 s 1 19,a1 s 2 52,a2 s p 2 52]
 --> ⊢ mean (sp a 0) f + mean (sp a 1) f + -1 * mean (sp a 2) f ≤ 29150
 · linarith [eup,z 2,k 0,k 1,a1 s 2 19,a1 s 0 42,a1 s 1 42,a2 s p 0 42,a2 s p 1 42]
lemma su {s : Set ℝ} {l u} (p : l∈s) (q : ∀ x∈s,x≤ u) : sSup s∈Set.Icc l u := ⟨le_csSup ⟨u,q⟩ p,csSup_le ⟨l,p⟩ q⟩
lemma gv (p : 0<a) : S.groundValue (mean (spinSum 2 fun y=>spike a ‖y-pB‖))∈Set.Icc (-17900) 29150 := by
 obtain ⟨e,e0,h⟩ := fin p
 --> e : ℝ;  e0 : e > 0
 --> h : ∀ (f : (Fin 3 → Space) → ℝ), S.IsState f → S.energy f ≤ S.groundEnergy + e → mean (spinSum 2 fun y => spike a ‖y - pB‖) f ∈ Set.Icc (-17900) 29150
 refine su ⟨e,e0,fun f s l=>(h f s l).1⟩ ?_
 --> ⊢ ∀ x ∈ {a_1 | ∃ ε > 0, ∀ (ψ : (Fin 3 → Space) → ℝ), S.IsState ψ → S.energy ψ ≤ S.groundEnergy + ε → a_1 ≤ mean … ψ}, x ≤ 29150
 rintro x ⟨d,d0,k⟩
 --> x d : ℝ;  d0 : d > 0
 --> k : ∀ (ψ : (Fin 3 → Space) → ℝ), S.IsState ψ → S.energy ψ ≤ S.groundEnergy + d → x ≤ mean (spinSum 2 fun y => spike a ‖y - pB‖) ψ
 obtain ⟨_,⟨f,s,rfl⟩,l⟩ := exists_lt_of_csInf_lt (Set.Nonempty.image S.energy (s:={f|S.IsState f}) ex) (lt_min (lt_add_of_pos_right S.groundEnergy e0) (lt_add_of_pos_right _ d0))
 --> f : (Fin 3 → Space) → ℝ;  s : f ∈ {f | S.IsState f}
 --> l : S.energy f < min (S.groundEnergy + e) (sInf (S.energy '' {f | S.IsState f}) + d)
 rw [lt_min_iff] at l
 --> l : S.energy f < S.groundEnergy + e ∧ S.energy f < sInf (S.energy '' {f | S.IsState f}) + d
 exact (k f s l.2.le).trans (h f s l.1.le).2
lemma qq : quantity∈Set.Icc (-17900) 29150 := by
 have e := eventually_nhdsWithin_of_forall (a:=(0:ℝ)) (s:=Set.Ioi 0) fun a p=>gv (a:=a) p
 --> e : ∀ᶠ (x : ℝ) in 𝓝[>] 0, S.groundValue (mean (spinSum 2 fun y => spike x ‖y - pB‖)) ∈ Set.Icc (-17900) 29150
 rw [quantity,Particles.singularMean,liminf_eq]
 --> ⊢ sSup {a | ∀ᶠ (n : ℝ) in 𝓝[>] 0, a ≤ (molecule 3 2 nuclei).groundValue (mean (spinSum 2 fun y => spike n ‖y - !₂[0, 0, 0.663]‖))} ∈ Set.Icc (-17900) 29150
 refine su (e.mono fun _ h=>h.1) fun x h=>?_
 --> x : ℝ
 --> h : x ∈ {a | ∀ᶠ (n : ℝ) in 𝓝[>] 0, a ≤ (molecule 3 2 nuclei).groundValue (mean (spinSum 2 fun y => spike n ‖y - !₂[0, 0, 0.663]‖))}
 --> ⊢ x ≤ 29150
 obtain ⟨a,p,q⟩ := (e.and h).exists
 --> a : ℝ;  p : S.groundValue (mean (spinSum 2 fun y => spike a ‖y - pB‖)) ∈ Set.Icc (-17900) 29150
 --> q : x ≤ (molecule 3 2 nuclei).groundValue (mean (spinSum 2 fun y => spike a ‖y - !₂[0, 0, 0.663]‖))
 exact q.trans p.2
theorem main : Facts → Claim (-17900) ∧ ¬Claim (29150.1) :=
 fun _=>⟨qq.1,fun h=>by unfold Claim at h; /-> h : 29150.1 ≤ quantity  ⊢ False -/ linarith [qq.2]⟩
```
